# LiBSi near the united atom: bounds proved in Lean

## Problem

I want rigorous lower and upper bounds on the amount by which the electrons' ground-state energy in LiBSi exceeds that in its united atom, Ti, in hartree. The nuclei are caught in a close collision, and span only about 0.034 bohr. In the united atom they are merged into one of charge 22. Both systems have 22 electrons. The Hamiltonian is the nonrelativistic Coulomb one, with fixed point nuclei, and their repulsion is left out. The Lean file below gives their positions in bohr. Each energy is the infimum over states of every spin.

## Result

The exact value is between 0 and 102.1177.

## The claim in Lean 4

```lean
import Mathlib

open MeasureTheory

abbrev Space := EuclideanSpace ℝ (Fin 3)

/-- `N` quantum particles: their masses, their potential energy, and a condition on their wave function. -/
structure Particles (N : ℕ) where
  mass : Fin N → ℝ
  potential : (Fin N → Space) → ℝ
  Allowed : ((Fin N → Space) → ℝ) → Prop

def Particles.IsState {N : ℕ} (S : Particles N) (ψ : (Fin N → Space) → ℝ) : Prop :=
  ContDiff ℝ (⊤ : ℕ∞) ψ ∧ HasCompactSupport ψ ∧ S.Allowed ψ ∧ ∫ x, ψ x ^ 2 = 1

noncomputable def kinetic {N : ℕ} (mass : Fin N → ℝ) (ψ : (Fin N → Space) → ℝ)
    (x : Fin N → Space) : ℝ :=
  ∑ i, ∑ k, fderiv ℝ ψ x (Pi.single i (EuclideanSpace.single k 1)) ^ 2 / (2 * mass i)

noncomputable def Particles.energy {N : ℕ} (S : Particles N) (ψ : (Fin N → Space) → ℝ) : ℝ :=
  ∫ x, (kinetic S.mass ψ x + S.potential x * ψ x ^ 2)

noncomputable def Particles.groundEnergy {N : ℕ} (S : Particles N) : ℝ :=
  sInf (S.energy '' {ψ | S.IsState ψ})

/-- The Pauli principle for electrons, of which the first `up` have spin up and the rest spin down. -/
def Pauli {N : ℕ} (up : ℕ) (ψ : (Fin N → Space) → ℝ) : Prop :=
  ∀ i j : Fin N, i ≠ j → (i.val < up ↔ j.val < up) → ∀ x, ψ (x ∘ Equiv.swap i j) = -ψ x

/-- The Coulomb energy of electrons at `x`, among nuclei given as (charge, position). -/
noncomputable def coulomb {N : ℕ} (nuclei : List (ℝ × Space)) (x : Fin N → Space) : ℝ :=
  ∑ i, ((∑ j ∈ Finset.Iio i, 1 / ‖x i - x j‖) - (nuclei.map fun n => n.1 / ‖x i - n.2‖).sum)

/-- The Coulomb repulsion of the nuclei, with each pair counted once. -/
noncomputable def nuclearRepulsion : List (ℝ × Space) → ℝ
  | [] => 0
  | n :: rest => (rest.map fun m => n.1 * m.1 / ‖n.2 - m.2‖).sum + nuclearRepulsion rest

/-- `N` electrons, `up` of them with spin up, among fixed nuclei. -/
noncomputable def molecule (N up : ℕ) (nuclei : List (ℝ × Space)) : Particles N where
  mass _ := 1
  potential x := coulomb nuclei x + nuclearRepulsion nuclei
  Allowed := Pauli up

/-- The same particles, with a further condition on their wave function. -/
def Particles.restrict {N : ℕ} (S : Particles N) (P : ((Fin N → Space) → ℝ) → Prop) : Particles N :=
  { S with Allowed := fun ψ => S.Allowed ψ ∧ P ψ }

/-- The same particles, with `V` added to their potential energy. -/
def Particles.perturb {N : ℕ} (S : Particles N) (V : (Fin N → Space) → ℝ) : Particles N :=
  { S with potential := fun x => S.potential x + V x }

/-- The energy levels, by the min-max principle. They are counted from 0, with multiplicity. -/
noncomputable def Particles.level {N : ℕ} (S : Particles N) (k : ℕ) : ℝ :=
  sInf {E | ∃ ψ : Fin (k + 1) → (Fin N → Space) → ℝ, ∀ c : Fin (k + 1) → ℝ, ∑ a, c a ^ 2 = 1 →
    S.IsState (∑ a, c a • ψ a) ∧ S.energy (∑ a, c a • ψ a) ≤ E}

noncomputable def mean {N : ℕ} (f ψ : (Fin N → Space) → ℝ) : ℝ :=
  ∫ x, f x * ψ x ^ 2

/-- The value of `A` in the ground state, or its least value if there are several: the lower limit of
`A ψ` as the energy of `ψ` tends to the lowest. -/
noncomputable def Particles.groundValue {N : ℕ} (S : Particles N) (A : ((Fin N → Space) → ℝ) → ℝ) : ℝ :=
  sSup {a | ∃ ε > 0, ∀ ψ, S.IsState ψ → S.energy ψ ≤ S.groundEnergy + ε → a ≤ A ψ}

noncomputable def nuclei : List (ℝ × Space) :=
  [(3, !₂[0, 0, 0.02]), (14, !₂[0, 0, 0.0008]), (5, !₂[0, 0, -0.0142])]

noncomputable def united : List (ℝ × Space) :=
  [(22, !₂[0, 0, 0])]

noncomputable def quantity : ℝ :=
  (molecule 22 11 nuclei).groundEnergy - nuclearRepulsion nuclei
    - (molecule 22 11 united).groundEnergy

def Claim (bound : ℝ) : Prop :=
  bound ≤ quantity
```

No numerical facts are assumed, so `Facts` below is just `True`.

## Proof

Comments that start with `-->` or `/->` are Lean's own output: what is new in the first goal and its hypotheses before the next tactic, apart from very long entries. In them, … is a subterm that hasn't changed since that goal or hypothesis was last shown.

```lean
-- Left out here: 1196 repetitive declarations (Config, unit, unitOf, …, trial_internal).
section
open QM Real
noncomputable section
def PP (r:ℝ):ℝ := (11531100000000000000000000000000000000*r^20 + 133135000000000000000000*r^12 + 6169640000000000*r^8 + 8604540000*r^5 + 43723200*r^4 + 791226*r^3 + 183039*r^2/20 + 101169*r/1000 + 1)
def PD (r:ℝ):ℝ := (230622000000000000000000000000000000000*r^19 + 1597620000000000000000000*r^11 + 49357120000000000*r^7 + 43022700000*r^4 + 174892800*r^3 + 2373678*r^2 + 183039*r/10 + 101169/1000)
def HB (u v:ℝ):List ℕ→ℝ
 | []=>0
 | c::l=>(c:ℝ)*v^l.length+u*HB u v l
lemma hb (l) {u v:ℝ} (a:0≤u) (b:0≤v):0≤HB u v l := by
 induction l <;> simp only [HB] <;> positivity
lemma zz:(!₂[0,0,0]:Space)=0 := by ext j;fin_cases j <;> simp
lemma ce0 (r:ℝ) (h:0≤r-(0)) (j:0≤(34533/5000000)-r) : 0≤(1-(11511/12500:ℝ))/2*(r*PD r+PP r-1)-r*(8 - 18359375*r/34533)*PP r^(2:ℕ) := by
 obtain ⟨s,rfl⟩:∃s:ℝ,r=0+(34533/5000000)*s := ⟨(r-0)/(34533/5000000),by ring⟩
 refine (div_nonneg (hb [0, 902785525191575288772583…(208 characters), 357601557347538345493376…(210 characters), 732919753417099471431137…(211 characters), 100727474747941870783997…(213 characters), 102113096505794470821996…(214 characters), 803153692502297852056952…(214 characters), 506763765159755424622571…(215 characters), 262986899092846968030731…(216 characters), 114500058213054267252711…(217 characters), 425161042703153837450264…(217 characters), 136538564146649130865912…(218 characters), 383899188839131932566924…(218 characters), 955321008873692372025045…(218 characters), 212445693332845153876253…(219 characters), 425782185042270856614206…(219 characters), 774533701908144798624800…(219 characters), 128576255746056282234387…(220 characters), 195474341106629776093343…(220 characters), 272604911018603766322789…(220 characters), 348692539580339018195423…(220 characters), 408479542393449654189658…(220 characters), 437186609038256015196575…(220 characters), 426240295699665677527625…(220 characters), 377357701386423647565991…(220 characters), 302376973311177518169714…(220 characters), 218580597974192020580312…(220 characters), 142063471277980983023321…(220 characters), 827249068167629283704489…(219 characters), 429968789374211176600188…(219 characters), 198648366304520793907543…(219 characters), 812010432165335248687817…(218 characters), 292121821194815280575569…(218 characters), 919230026068481067435248…(217 characters), 251183730570627926561175…(217 characters), 590798372134814672442223…(216 characters), 118281725052946354810227…(216 characters), 198563066453563685664070…(215 characters), 273472769330435434580844…(214 characters), 298586053146135098470623…(213 characters), 243657597592874949165004…(212 characters), 132561386438324521877058…(211 characters), 360799502506735720356396…(209 characters)] (u:=s) (v:=1-s) (by linarith) (by linarith)) (show (0:ℝ)≤291038304567337036132812…(213 characters) by norm_num)).trans_eq ?_
 simp only [HB,List.length_cons,List.length_nil,Nat.reduceAdd,Nat.cast_ofNat,Nat.cast_zero]
 unfold PP PD;ring
lemma ce1 (r:ℝ) (h:0≤r-(34533/5000000)) (j:0≤(103599/10000000)-r) : 0≤(1-(11511/12500:ℝ))/2*(r*PD r+PP r-1)-r*(8 - 18359375*r/34533)*PP r^(2:ℕ) := by
 obtain ⟨s,rfl⟩:∃s:ℝ,r=34533/5000000+(34533/10000000)*s := ⟨(r-34533/5000000)/(34533/10000000),by ring⟩
 refine (div_nonneg (hb [158681299320780793717322…(222 characters), 708186614154827868260766…(223 characters), 154919856770969697821091…(225 characters), 221310589862230042837068…(226 characters), 232058377388673374289754…(227 characters), 190321958313171827546510…(228 characters), 127038416706918187451576…(229 characters), 709032203758007039239403…(229 characters), 337367888915121744669349…(230 characters), 138845281803354297126110…(231 characters), 499764798336410712479587…(231 characters), 158699655269842730526956…(232 characters), 447663921656129263175317…(232 characters), 112794479311828321022925…(233 characters), 254980968054564559179903…(233 characters), 518987869968662436122923…(233 characters), 953821926457067935542842…(233 characters), 158636147771526946850649…(234 characters), 239162487065993026407147…(234 characters), 327237404509879328622347…(234 characters), 406670948717575385044460…(234 characters), 459181192751697644037176…(234 characters), 471042952223952237924758…(234 characters), 438805405566275261412832…(234 characters), 370884499781790987979912…(234 characters), 284048523597250957404789…(234 characters), 196771771093234179300729…(234 characters), 123014315205280423693881…(234 characters), 692032083103420244820016…(233 characters), 349092838397114260257009…(233 characters), 157227023421397831930719…(233 characters), 628935021150475256141800…(232 characters), 222023478236553593571272…(232 characters), 686282229908997845575262…(231 characters), 183952827755762381201350…(231 characters), 422402486059098299657718…(230 characters), 818088166661708086077751…(229 characters), 130927253065975649592439…(229 characters), 168364044925810905394101…(228 characters), 167055696196074550444996…(227 characters), 119986710545510810698390…(226 characters), 555327478307271839719465…(224 characters), 124580869571746660508477…(223 characters)] (u:=s) (v:=1-s) (by linarith) (by linarith)) (show (0:ℝ)≤128000000000000000000000…(226 characters) by norm_num)).trans_eq ?_
 simp only [HB,List.length_cons,List.length_nil,Nat.reduceAdd,Nat.cast_ofNat,Nat.cast_zero]
 unfold PP PD;ring
lemma ce2 (r:ℝ) (h:0≤r-(103599/10000000)) (j:0≤(34533/2500000)-r) : 0≤(1-(11511/12500:ℝ))/2*(r*PD r+PP r-1)-r*(8 - 18359375*r/34533)*PP r^(2:ℕ) := …  -- left out, as it's much like another proof
lemma ce3 (r:ℝ) (h:0≤r-(34533/2500000)) (j:0≤(1968381/125000000)-r) : 0≤(1-(11511/12500:ℝ))/2*(r*PD r+PP r-1)-r*(3 - 1953125*r/11511)*PP r^(2:ℕ) := …  -- left out, as it's much like another proof
lemma ce4 (r:ℝ) (h:0≤r-(1968381/125000000)) (j:0≤(4178493/250000000)-r) : 0≤(1-(11511/12500:ℝ))/2*(r*PD r+PP r-1)-r*(3 - 1953125*r/11511)*PP r^(2:ℕ) := …  -- left out, as it's much like another proof
lemma ce5 (r:ℝ) (h:0≤r-(4178493/250000000)) (j:0≤(34533/1953125)-r) : 0≤(1-(11511/12500:ℝ))/2*(r*PD r+PP r-1)-r*(3 - 1953125*r/11511)*PP r^(2:ℕ) := …  -- left out, as it's much like another proof

def WW (r:ℝ):ℝ := 8*(1/r)-3*(1/max (0.0192*(11511/12500:ℝ)) r)-5*(1/max (0.015*(11511/12500:ℝ)) r)
def gg (r:ℝ) := (1-1/PP r)/r
def gd (r:ℝ) := (r*PD r/PP r^2-(1-1/PP r))/r^2
lemma p1 {r:ℝ} (h:0≤r) : 1≤PP r := by
 unfold PP; /-> ⊢ 1 ≤ 11531100000000000000000000000000000000 * r ^ 20 + 133135000000000000000000 * r ^ 12 + 6169640000000000 * r ^ 8 + 8604540000 * r ^ 5 + 43723200 * r ^ 4 + 791226 * r ^ 3 + 183039 * r ^ 2 / 20 + 101169 * r / 1000 + 1 -/ exact le_add_of_nonneg_left (by positivity)
lemma pw (r:ℝ) (h:0<r) : 2/(1-(11511/12500:ℝ))*WW r ≤ gd r+2*gg r/r-gg r^2/1 := by
 have p:0<PP r := by linarith [p1 h.le]
 have K:0≤(1-(11511/12500:ℝ))/2*(r*PD r+PP r-1)-r^2*WW r*PP r^2 := by
  unfold WW
  --> ⊢ 0 ≤ … - r ^ 2 * (8 * (1 / r) - 3 * (1 / max (192e-4 * (11511 / 12500)) r) - 5 * (1 / max (15e-3 * (11511 / 12500)) r)) * PP r ^ 2
  rcases le_total r (0.015*(11511/12500:ℝ)) with a|a
  --> a : r ≤ 15e-3 * (11511 / 12500)
  · have H : 0≤(1-(11511/12500:ℝ))/2*(r*PD r+PP r-1)-r*(8 - 18359375*r/34533)*PP r^2 := by (rcases le_total r (34533/5000000) with hh|hh; (exact ce0 r (by linarith) (by linarith)); /-> hh : 34533 / 5000000 ≤ r -/ (rcases le_total r (103599/10000000) with hh|hh; (exact ce1 r (by linarith) (by linarith)); /-> hh : 103599 / 10000000 ≤ r -/ (exact ce2 r (by linarith) (by linarith))))
    rw [max_eq_left a,max_eq_left (by linarith)]
    --> ⊢ 0 ≤ … - r ^ 2 * (8 * (1 / r) - 3 * (1 / (192e-4 * (11511 / 12500))) - 5 * (1 / (15e-3 * (11511 / 12500)))) * PP r ^ 2
    refine H.trans_eq ?_;field_simp;/-> ⊢ 11511 * ((12500 - 11511) * (r * PD r + PP r - 1) * 34533 - 12500 * 2 * r * PP r ^ 2 * (8 * 34533 - r * 18359375)) * 192e-4 * 15e-3 = 34533 * (11511 * (12500 - 11511) * (r * PD r + PP r - 1) * 192e-4 * 15e-3 - 12500 * 2 * r * PP r ^ 2 * ((11511 * 8 * 192e-4 - 12500 * r * 3) * 15e-3 - 12500 * r * 192e-4 * 5)) -/ ring
  --> a : 15e-3 * (11511 / 12500) ≤ r
  rcases le_total r (0.0192*(11511/12500:ℝ)) with b|b
  --> b : r ≤ 192e-4 * (11511 / 12500)
  · have H : 0≤(1-(11511/12500:ℝ))/2*(r*PD r+PP r-1)-r*(3 - 1953125*r/11511)*PP r^2 := by (rcases le_total r (1968381/125000000) with hh|hh; (exact ce3 r (by linarith) (by linarith)); /-> hh : 1968381 / 125000000 ≤ r -/ (rcases le_total r (4178493/250000000) with hh|hh; (exact ce4 r (by linarith) (by linarith)); /-> hh : 4178493 / 250000000 ≤ r -/ (exact ce5 r (by linarith) (by linarith))))
    rw [max_eq_right a,max_eq_left b]
    --> ⊢ 0 ≤ … - r ^ 2 * (8 * (1 / r) - 3 * (1 / (192e-4 * (11511 / 12500))) - 5 * (1 / r)) * PP r ^ 2
    refine H.trans_eq ?_;field_simp;/-> ⊢ (11511 * (12500 - 11511) * (r * PD r + PP r - 1) - 12500 * 2 * r * PP r ^ 2 * (11511 * 3 - r * 1953125)) * 192e-4 = 11511 * (12500 - 11511) * (r * PD r + PP r - 1) * 192e-4 - 12500 * 2 * r * PP r ^ 2 * (11511 * 8 * 192e-4 - 12500 * r * 3 - 11511 * 192e-4 * 5) -/ ring
  --> b : 192e-4 * (11511 / 12500) ≤ r
  rw [max_eq_right a,max_eq_right b]
  --> ⊢ 0 ≤ … - r ^ 2 * (8 * (1 / r) - 3 * (1 / r) - 5 * (1 / r)) * PP r ^ 2
  have:0≤r*PD r := by unfold PD;/-> ⊢ 0 ≤ r * (230622000000000000000000000000000000000 * r ^ 19 + 1597620000000000000000000 * r ^ 11 + 49357120000000000 * r ^ 7 + 43022700000 * r ^ 4 + 174892800 * r ^ 3 + 2373678 * r ^ 2 + 183039 * r / 10 + 101169 / 1000) -/ positivity
  nlinarith only [this,p1 h.le]
 rw [←sub_nonneg]
 --> ⊢ 0 ≤ gd r + 2 * gg r / r - gg r ^ 2 / 1 - 2 / (1 - 11511 / 12500) * WW r
 refine (mul_nonneg K (show 0≤2/(1-(11511/12500:ℝ))/r^2/PP r^2 by norm_num;positivity)).trans_eq ?_
 --> ⊢ ((1 - 11511 / 12500) / 2 * (r * PD r + PP r - 1) - r ^ 2 * WW r * PP r ^ 2) * (2 / (1 - 11511 / 12500) / r ^ 2 / PP r ^ 2) = …
 unfold gg gd;field_simp;/-> ⊢ (12500 - 11511) * (r * PD r + PP r - 1) - 12500 * 2 * r ^ 2 * PP r ^ 2 * WW r = (12500 - 11511) * (r * PD r - PP r * (PP r - 1) + 2 * PP r * (PP r - 1) - (PP r - 1) ^ 2) - 12500 * 2 * r ^ 2 * PP r ^ 2 * WW r -/ ring
lemma wb (f:Space→ℝ) (m:Measurable f) (C:ℝ) (h:∀x,|f x|≤C) {v:Space→ℝ} (w:Weight v) : Weight fun x=>f x*v x := by
 obtain ⟨n,k⟩:=w
 --> n : ℕ;  k : Integrable (fun x => v x / (1 + ‖x‖) ^ n) volume
 exact ⟨n,by simpa only [mul_div_assoc] using k.bdd_mul m.aestronglyMeasurable (ae_of_all _ h)⟩
lemma wm (a:ℝ) (h:0<a) : Weight fun x:Space=>1/max a ‖x‖ := by
 simpa using wb (fun x=>1/max a ‖x‖) (by fun_prop) (1/a) (fun x=>by rw [abs_of_nonneg (by positivity)];gcongr;simp) (v:=fun _=>1) (by fun_prop)
lemma pb {r:ℝ} (h:0≤r) : |1-1/PP r|≤1 ∧ |r*PD r/PP r^2-(1-1/PP r)|≤40 := by
 have p:=p1 h
 --> p : 1 ≤ PP r
 have a:0≤1/PP r := by positivity
 have b:1/PP r≤1 := (div_le_one (by positivity)).2 p
 have c:0≤r*PD r/PP r^2 := by unfold PD;/-> ⊢ 0 ≤ r * (230622000000000000000000000000000000000 * r ^ 19 + 1597620000000000000000000 * r ^ 11 + 49357120000000000 * r ^ 7 + 43022700000 * r ^ 4 + 174892800 * r ^ 3 + 2373678 * r ^ 2 + 183039 * r / 10 + 101169 / 1000) / PP r ^ 2 -/ positivity
 have d:0≤40*PP r-r*PD r := by unfold PP PD;ring_nf;/-> ⊢ 0 ≤ 40 + r * (3945591 / 1000) + r ^ 2 * (3477741 / 10) + r ^ 3 * 29275362 + r ^ 4 * 1574035200 + r ^ 5 * 301158900000 + r ^ 8 * 197428480000000000 + r ^ 12 * 3727780000000000000000000 + r ^ 20 * 230622000000000000000000000000000000000 -/ positivity
 have e:r*PD r/PP r^2≤40 := by rw [div_le_iff₀ (by positivity)];/-> ⊢ r * PD r ≤ 40 * PP r ^ 2 -/ nlinarith
 constructor <;> rw [abs_le] <;> constructor <;> linarith
lemma w0 : Weight fun x:Space=>1/‖x‖ := by fun_prop
lemma ww : Weight fun x:Space=>2/(1-(11511/12500:ℝ))*WW ‖x‖ := by
 have k (a b c:Space→ℝ) (_:Weight a) (_:Weight b) (_:Weight c): Weight fun x=>2/(1-(11511/12500:ℝ))*(8*a x-3*b x-5*c x) := by fun_prop
 exact k _ _ _ w0 (wm _ (by norm_num)) (wm _ (by norm_num))
lemma bar (u:Space→ℝ) (h:Test u) : ∫x,2/(1-(11511/12500:ℝ))*WW ‖x‖*u x^2 ≤ ∫x,1*gradSq u x := by
 have w:Weight fun x:Space=>(1/‖x‖)*(1/‖x‖) := by fun_prop
 have d (r:ℝ) (h:0<r):HasDerivAt gg (gd r) r := by
  have p:0<PP r := by linarith [p1 h.le]
  have a:HasDerivAt PP (PD r) r := by
   have:DifferentiableAt ℝ PP r := by unfold PP;/-> ⊢ DifferentiableAt ℝ (fun r => 11531100000000000000000000000000000000 * r ^ 20 + 133135000000000000000000 * r ^ 12 + 6169640000000000 * r ^ 8 + 8604540000 * r ^ 5 + 43723200 * r ^ 4 + 791226 * r ^ 3 + 183039 * r ^ 2 / 20 + 101169 * r / 1000 + 1) r -/ fun_prop
   refine this.hasDerivAt.congr_deriv ?_
   --> ⊢ deriv PP r = PD r
   unfold PP PD
   simp (disch:=fun_prop) only [deriv_fun_add,deriv_div_const,deriv_const_mul_field,deriv_pow_field,deriv_const,deriv_id'']
   norm_num <;> ring
  refine ((((hasDerivAt_const r (1:ℝ)).fun_div a p.ne').const_sub 1).fun_div (hasDerivAt_id' r) h.ne').congr_deriv ?_
  --> ⊢ (-((0 * PP r - 1 * PD r) / PP r ^ 2) * r - (1 - 1 / PP r) * 1) / r ^ 2 = gd r
  unfold gd;/-> ⊢ … = (r * PD r / PP r ^ 2 - (1 - 1 / PP r)) / r ^ 2 -/ ring
 refine barta_radial (g:=gg) (g':=gd) h 0 Set.countable_empty (fun r h=>(d r h).continuousAt.continuousWithinAt) (fun r h _=>d r h) ?_ ?_ (by fun_prop) ww ?_
 --> ⊢ Weight fun x => gg ‖x - 0‖ / ‖x - 0‖
 · convert wb (fun x=>1-1/PP ‖x‖) (by unfold PP;fun_prop) 1 (fun x=>(pb (norm_nonneg x)).1) w using 2
   --> x✝ : Space  ⊢ gg ‖x✝ - 0‖ / ‖x✝ - 0‖ = (1 - 1 / PP ‖x✝‖) * (1 / ‖x✝‖ * (1 / ‖x✝‖))
   simp only [gg,sub_zero];/-> ⊢ (1 - 1 / PP ‖x✝‖) / ‖x✝‖ / ‖x✝‖ = (1 - 1 / PP ‖x✝‖) * (1 / ‖x✝‖ * (1 / ‖x✝‖)) -/ ring
 --> ⊢ Weight fun x => gd ‖x - 0‖
 · convert wb (fun x=>‖x‖*PD ‖x‖/PP ‖x‖^2-(1-1/PP ‖x‖)) (by unfold PP PD;fun_prop) 40 (fun x=>(pb (norm_nonneg x)).2) w using 2
   --> x✝ : Space
   --> ⊢ gd ‖x✝ - 0‖ = (‖x✝‖ * PD ‖x✝‖ / PP ‖x✝‖ ^ 2 - (1 - 1 / PP ‖x✝‖)) * (1 / ‖x✝‖ * (1 / ‖x✝‖))
   simp only [gd,sub_zero];/-> ⊢ … / ‖x✝‖ ^ 2 = (‖x✝‖ * PD ‖x✝‖ / PP ‖x✝‖ ^ 2 - (1 - 1 / PP ‖x✝‖)) * (1 / ‖x✝‖ * (1 / ‖x✝‖)) -/ ring
 --> ⊢ ∀ (x : Space), ∀ r > 0, ‖x - 0‖ = r → 0 ≤ 1 ∧ (1 = 0 → gg r = 0) ∧ 2 / (1 - 11511 / 12500) * WW ‖x‖ ≤ gd r + 2 * gg r / r - gg r ^ 2 / 1
 · intro x r h e
   --> x : Space;  r : ℝ;  h : r > 0;  e : ‖x - 0‖ = r
   rw [sub_zero] at e;rw [e];/-> e : ‖x‖ = r  ⊢ 0 ≤ 1 ∧ (1 = 0 → gg r = 0) ∧ 2 / (1 - 11511 / 12500) * WW r ≤ gd r + 2 * gg r / r - gg r ^ 2 / 1 -/ exact ⟨by simp,by simp,pw r h⟩
variable {ψ:Config 22→ℝ}
def UU (ψ:Config 22→ℝ) (i:Fin 22) (c:Space) := ∫x,1/‖x i-c‖*ψ x^2
def KK (ψ:Config 22→ℝ) := ∑i,∫x,gradSqOf i ψ x
def RR (ψ:Config 22→ℝ) := ∫x,coulomb [] x*ψ x^2
def EE (l:List (ℝ×Space)) := (molecule 22 11 l).groundEnergy-nuclearRepulsion l
def VV (ψ:Config 22→ℝ) (l:List (ℝ×Space)) := ∫x,coulomb l x*ψ x^2
lemma vc (h:Test ψ) (z c l) : VV ψ ((z,c)::l)=VV ψ l-z*∑i,UU ψ i c := by
 have e (x:Config 22):coulomb ((z,c)::l) x*ψ x^2=coulomb l x*ψ x^2-z*∑i,1/‖x i-c‖*ψ x^2 := by
  simp only [coulomb,Finset.sum_mul,Finset.mul_sum,←Finset.sum_sub_distrib,List.map_cons,List.sum_cons]
  --> ⊢ ∑ i, (∑ j < i, 1 / ‖x i - x j‖ - (z / ‖x i - c‖ + (List.map (fun n => n.1 / ‖x i - n.2‖) l).sum)) * ψ x ^ 2 = ∑ x_1, ((∑ j < x_1, 1 / ‖x x_1 - x j‖ - (List.map (fun n => n.1 / ‖x x_1 - n.2‖) l).sum) * ψ x ^ 2 - z * (1 / ‖x x_1 - c‖ * ψ x ^ 2))
  exact Finset.sum_congr rfl fun _ _=>by ring
 simp (disch:=fun_prop) only [VV,UU,e,integral_sub,integral_const_mul,integral_finsetSum]
lemma en (h:Test ψ) (l) : (molecule 22 11 l).energy ψ=KK ψ/2+VV ψ l+nuclearRepulsion l*∫x,ψ x^2 := by
 rw [energy_eq (regular_molecule _ _ _).weight h.trial]
 simp (disch:=fun_prop) only [molecule,KK,VV,mul_one,Finset.sum_div,add_mul,integral_add,integral_const_mul,add_assoc]
lemma va (h:Test ψ) (p:Pauli 11 ψ) (l) : EE l*(∫x,ψ x^2)≤KK ψ/2+VV ψ l := by
 have:=(regular_molecule 22 11 l).le_groundEnergy_iff.1 le_rfl ψ h p
 --> this : (molecule 22 11 l).groundEnergy * ∫ (x : Fin 22 → Space), ψ x ^ 2 ≤ (molecule 22 11 l).energy ψ
 rw [en h] at this;unfold EE;/-> this : … ≤ KK ψ / 2 + VV ψ l + nuclearRepulsion l * ∫ (x : Config 22), ψ x ^ 2  ⊢ ((molecule 22 11 l).groundEnergy - nuclearRepulsion l) * ∫ (x : Config 22), ψ x ^ 2 ≤ KK ψ / 2 + VV ψ l -/ linarith
lemma lo (l) (e:ℝ) (H:∀ψ:Config 22→ℝ,Test ψ→Pauli 11 ψ→∫x,ψ x^2=1→e≤KK ψ/2+VV ψ l) : e≤EE l := by
 rw [EE,le_sub_iff_add_le,(regular_molecule _ _ _).le_groundEnergy_iff_states]
 rintro ψ ⟨a,b,c,d⟩
 rw [en ⟨a,b⟩,d];linarith [H ψ ⟨a,b⟩ c d]
lemma sc (h:Test ψ) (p:Pauli 11 ψ) (n:∫x,ψ x^2=1) (l) (Q:Space≃ₗᵢ[ℝ]Space) (a:Space) {t:ℝ} (ht:0<t) : EE l/t≤t*KK ψ/2+VV ψ (l.map fun n=>(n.1,t•Q n.2+a)) := by
 obtain ⟨-,b,c⟩:=similarity Q a ht ψ
 --> b : Test ψ → Test fun x => ψ fun i => t • Q (x i) + a
 --> c : ∀ (j : Fin 22) (x : Config 22), gradSqOf j (fun x => ψ fun i => t • Q (x i) + a) x = t ^ 2 * gradSqOf j ψ fun i => t • Q (x i) + a
 have I:=fun f:Config 22→ℝ=>(similarity Q a ht f).1
 --> I : ∀ (f : Config 22 → ℝ), (∫ (x : Config 22), f fun i => t • Q (x i) + a) = (∫ (x : Config 22), f x) / t ^ (22 * 3)
 have H:=va (b h) (by simpa using (pauli_similarity Q a ht 11 ψ 1 one_pos).2 p) l
 --> H : EE l * ∫ (x : Config 22), (ψ fun i => t • Q (x i) + a) ^ 2 ≤ (KK fun x => ψ fun i => t • Q (x i) + a) / 2 + VV (fun x => ψ fun i => t • Q (x i) + a) l
 have d (x y:Space):‖t•Q x+a-(t•Q y+a)‖=t*‖x-y‖ := by
  rw [add_sub_add_right_eq_sub,←smul_sub,←map_sub,norm_smul,Q.norm_map,norm_of_nonneg ht.le]
 set m:=l.map fun n=>(n.1,t•Q n.2+a)
 --> ⊢ EE l / t ≤ t * KK ψ / 2 + VV ψ m
 have e (x:Config 22):coulomb l x=t*coulomb m (fun i=>t•Q (x i)+a) := by
  have k (u v:ℝ):t*(u/(t*v))=u/v := by rw [←mul_div_assoc,mul_div_mul_left _ _ ht.ne']
  simp only [coulomb,m,List.map_map,Function.comp_def,d,Finset.mul_sum,mul_sub,←List.sum_map_mul_left,k]
 simp only [KK,VV,c,e,mul_assoc,integral_const_mul] at H
 --> H : … ≤ (∑ x, t ^ 2 * ∫ (a_1 : Config 22), gradSqOf x ψ fun i => t • Q (a_1 i) + a) / 2 + t * ∫ (a_1 : Fin 22 → Space), (coulomb m fun i => t • Q (a_1 i) + a) * (ψ fun i => t • Q (a_1 i) + a) ^ 2
 rw [I (fun x=>ψ x^2),I (fun x=>coulomb m x*ψ x^2),n] at H
 --> H : EE l * (1 / t ^ (22 * 3)) ≤ … + t * ((∫ (x : Config 22), coulomb m x * ψ x ^ 2) / t ^ (22 * 3))
 simp only [fun i=>I (gradSqOf i ψ),←Finset.mul_sum,←Finset.sum_div] at H
 --> H : EE l * (1 / t ^ (22 * 3)) ≤ t ^ 2 * ((∑ i, ∫ (x : Config 22), gradSqOf i ψ x) / t ^ (22 * 3)) / 2 + …
 change _≤t^2*(KK ψ/_)/2+t*(VV ψ m/_) at H
 --> H : EE l * (1 / t ^ (22 * 3)) ≤ t ^ 2 * (KK ψ / t ^ (22 * 3)) / 2 + t * (VV ψ m / t ^ (22 * 3))
 have k:0<t^(22*3) := by positivity
 generalize t^(22*3)=q at H k
 --> q : ℝ;  H : EE l * (1 / q) ≤ t ^ 2 * (KK ψ / q) / 2 + t * (VV ψ m / q);  k : 0 < q
 field_simp at H ⊢
 --> H : EE l * 2 ≤ t * (t * KK ψ + 2 * VV ψ m)  ⊢ EE l * 2 ≤ t * (t * KK ψ + 2 * VV ψ m)
 linarith
lemma low : EE united≤EE nuclei := by
 refine lo _ _ fun ψ h p n=>?_
 have H:=fun a=>sc h p n united (.refl ℝ _) a one_pos
 generalize EE united=e at *
 simp [united,zz,vc h] at H
 simp only [nuclei,vc h]
 linarith [H !₂[0,0,0.02],H !₂[0,0,0.0008],H !₂[0,0,-0.0142]]
lemma bare : -3872/3≤EE united := …  -- left out, as it's proved elsewhere
def rho:ℝ→ℝ := (Set.Icc (92087999/100000000:ℝ) (11511/12500:ℝ)).indicator 1
lemma r0 (r):0≤rho r := Set.indicator_nonneg (by simp) _
@[fun_prop] lemma rm:Measurable rho := measurable_const.indicator measurableSet_Icc
lemma rle {r a b:ℝ} (h:(92087999/100000000:ℝ)≤r → r ≤ (11511/12500:ℝ) → a ≤ b):rho r*a≤rho r*b := by
 unfold rho Set.indicator;split_ifs with k
 --> k : r ∈ Set.Icc (92087999 / 100000000) (11511 / 12500)  ⊢ 1 r * a ≤ 1 r * b
 · simpa using h k.1 k.2
 --> k : r ∉ Set.Icc (92087999 / 100000000) (11511 / 12500)  ⊢ 0 * a ≤ 0 * b
 · simp
lemma rr:Rapid fun y:Space=>rho ‖y‖ := by
 refine ⟨by fun_prop,fun n=>⟨(1+(11511/12500:ℝ))^n,fun x=>?_⟩⟩
 --> n : ℕ;  x : Space  ⊢ (1 + ‖x‖) ^ n * |rho ‖x‖| ≤ (1 + 11511 / 12500) ^ n
 unfold rho Set.indicator;split_ifs with k
 --> k : ‖x‖ ∈ Set.Icc (92087999 / 100000000) (11511 / 12500)
 --> ⊢ (1 + ‖x‖) ^ n * |1 ‖x‖| ≤ (1 + 11511 / 12500) ^ n
 · simp only [Pi.one_apply,abs_one,mul_one];gcongr;/-> ⊢ ‖x‖ ≤ 11511 / 12500 -/ exact k.2
 --> k : ‖x‖ ∉ Set.Icc (92087999 / 100000000) (11511 / 12500)
 --> ⊢ (1 + ‖x‖) ^ n * |0| ≤ (1 + 11511 / 12500) ^ n
 · simp only [abs_zero,mul_zero];/-> ⊢ 0 ≤ (1 + 11511 / 12500) ^ n -/ positivity
lemma ri {f:ℝ→ℝ} (h:ContinuousOn f (Set.Icc (92087999/100000000:ℝ) (11511/12500:ℝ))):Integrable fun r=>rho r*f r := by
 refine (h.integrableOn_Icc.integrable_indicator measurableSet_Icc).congr (ae_of_all _ fun r=>?_)
 --> r : ℝ  ⊢ (Set.Icc (92087999 / 100000000) (11511 / 12500)).indicator f r = (fun r => rho r * f r) r
 simp [rho,Set.indicator]
def MM := ∫y:Space,rho ‖y‖
lemma me:MM=∫r in Set.Ioi 0,rho r*(4*π*r^2) := by
 rw [MM,integral_fun_norm_addHaar]
 --> ⊢ Module.finrank ℝ Space • volume.real (Metric.ball 0 1) • ∫ (y : ℝ) in Set.Ioi 0, y ^ (Module.finrank ℝ Space - 1) • rho y = …
 simp only [nsmul_eq_mul,smul_eq_mul,←integral_const_mul]
 --> ⊢ ∫ (a : ℝ) in Set.Ioi 0, ↑(Module.finrank ℝ Space) * (volume.real (Metric.ball 0 1) * (a ^ (Module.finrank ℝ Space - 1) * rho a)) = …
 congr 1;ext r
 --> r : ℝ
 --> ⊢ ↑(Module.finrank ℝ Space) * (volume.real (Metric.ball 0 1) * (r ^ (Module.finrank ℝ Space - 1) * rho r)) = rho r * (4 * π * r ^ 2)
 simp [Measure.real,EuclideanSpace.volume_ball_fin_three]
 --> ⊢ 3 * ((ENNReal.ofReal (π * 4 / 3)).toReal * (r ^ 2 * rho r)) = rho r * (4 * π * r ^ 2)
 rw [ENNReal.toReal_ofReal (by positivity)];/-> ⊢ 3 * (π * 4 / 3 * (r ^ 2 * rho r)) = rho r * (4 * π * r ^ 2) -/ ring
lemma mp:0<MM := by
 rw [me,setIntegral_pos_iff_support_of_nonneg_ae (ae_of_all _ fun r=>mul_nonneg (r0 r) (by positivity)) (ri (by fun_prop)).integrableOn]
 --> ⊢ 0 < volume ((Function.support fun r => rho r * (4 * π * r ^ 2)) ∩ Set.Ioi 0)
 refine lt_of_lt_of_le (b:=volume (Set.Icc (92087999/100000000:ℝ) (11511/12500:ℝ))) (by norm_num) (measure_mono fun r h=>?_)
 --> r : ℝ;  h : r ∈ Set.Icc (92087999 / 100000000) (11511 / 12500)
 --> ⊢ r ∈ (Function.support fun r => rho r * (4 * π * r ^ 2)) ∩ Set.Ioi 0
 have k:0<r := by linarith [h.1]
 exact ⟨by simpa [rho,k.ne'] using h,k⟩
lemma nw {k:ℝ} (h:k≠0) (x:Space):MM*(1/max (|k| *(11511/12500:ℝ)) ‖x‖)≤∫y:Space,rho ‖y‖*(1/‖x-k•y‖) := by
 have a:=abs_pos.2 h
 --> a : 0 < |k|
 obtain ⟨x,rfl⟩:∃z,x=k•z := ⟨k⁻¹•x,by simp [h]⟩
 --> ⊢ MM * (1 / max (|k| * (11511 / 12500)) ‖k • x‖) ≤ ∫ (y : Space), rho ‖y‖ * (1 / ‖k • x - k • y‖)
 have I (f:Space→ℝ) (_:Rapid f):Integrable fun y=>f y*(1/‖y-x‖) := by fun_prop
 have N:=newton_shells rm 0 x (by simpa only [sub_zero,mul_one_div] using I _ rr)
 --> N : ∫ (y : Space), rho ‖y - 0‖ / ‖y - x‖ = ∫ (r : ℝ) in Set.Ioi 0, 4 * π * r ^ 2 * rho r / max r ‖x - 0‖
 simp only [sub_zero] at N
 --> N : ∫ (y : Space), rho ‖y‖ / ‖y - x‖ = ∫ (r : ℝ) in Set.Ioi 0, 4 * π * r ^ 2 * rho r / max r ‖x‖
 have e (y:Space):rho ‖y‖*(1/‖k•x-k•y‖)=rho ‖y‖/‖y-x‖/|k| := by
  rw [←smul_sub,norm_smul,norm_sub_rev,norm_eq_abs];/-> ⊢ rho ‖y‖ * (1 / (|k| * ‖y - x‖)) = rho ‖y‖ / ‖y - x‖ / |k| -/ ring
 simp only [e]
 --> ⊢ MM * (1 / max (|k| * (11511 / 12500)) ‖k • x‖) ≤ ∫ (y : Space), rho ‖y‖ / ‖y - x‖ / |k|
 rw [integral_div,N,me,←integral_div,←integral_mul_const]
 --> ⊢ ∫ (a : ℝ) in Set.Ioi 0, rho a * (4 * π * a ^ 2) * … ≤ ∫ (a : ℝ) in Set.Ioi 0, 4 * π * a ^ 2 * rho a / max a ‖x‖ / |k|
 have e (r:ℝ):4*π*r^2*rho r/max r ‖x‖/|k|=rho r*(4*π*r^2*(1/(|k| *max r ‖x‖))) := by ring
 simp only [e,mul_assoc (rho _)]
 --> ⊢ ∫ (a : ℝ) in Set.Ioi 0, rho a * (4 * π * a ^ 2 * …) ≤ ∫ (a : ℝ) in Set.Ioi 0, rho a * (4 * π * a ^ 2 * (1 / (|k| * max a ‖x‖)))
 refine integral_mono (ri (by fun_prop)).integrableOn (ri ?_).integrableOn fun r=>rle fun b c=>?_
 --> ⊢ ContinuousOn (fun a => 4 * π * a ^ 2 * (1 / (|k| * max a ‖x‖))) (Set.Icc (92087999 / 100000000) (11511 / 12500))
 · refine .mul (by fun_prop) (.div (by fun_prop) (by fun_prop) fun r h=>?_)
   --> r : ℝ;  h : r ∈ Set.Icc (92087999 / 100000000) (11511 / 12500)  ⊢ |k| * max r ‖x‖ ≠ 0
   have:0<r := by linarith [h.1]
   positivity
 --> r : ℝ;  b : 92087999 / 100000000 ≤ r;  c : r ≤ 11511 / 12500
 --> ⊢ 4 * π * r ^ 2 * (1 / max (|k| * (11511 / 12500)) ‖k • x‖) ≤ 4 * π * r ^ 2 * (1 / (|k| * max r ‖x‖))
 have:0<r := by linarith
 rw [norm_smul,norm_eq_abs,←mul_max_of_nonneg _ _ a.le];/-> ⊢ 4 * π * r ^ 2 * (1 / (|k| * max (11511 / 12500) ‖x‖)) ≤ 4 * π * r ^ 2 * (1 / (|k| * max r ‖x‖)) -/ gcongr
lemma im (h:Test ψ) (i:Fin 22) (a:ℝ) (k:0<a):Integrable fun x:Config 22=>1/max a ‖x i‖*ψ x^2 :=
 Test.integrable_mul (by simp only [sq];fun_prop) (continuous_const.div (by fun_prop) fun x=>by positivity)
lemma av (h:Test ψ) (i) (k:ℝ) (hk:k≠0):Integrable (fun y:Space=>rho ‖y‖*UU ψ i (k•y)) ∧ MM*(∫x,1/max (|k| *(11511/12500:ℝ)) ‖x i‖*ψ x^2)≤∫y:Space,rho ‖y‖*UU ψ i (k•y) := by
 have m:=h.smooth.continuous.measurable
 --> m : Measurable ψ
 let F (y:Space) (x:Config 22):=rho ‖y‖*(1/‖x i-k•y‖*ψ x^2)
 have M:AEStronglyMeasurable (Function.uncurry F) (volume.prod volume) := Measurable.aestronglyMeasurable (by unfold Function.uncurry F;/-> ⊢ Measurable fun a => rho ‖a.1‖ * (1 / ‖a.2 i - k • a.1‖ * ψ a.2 ^ 2) -/ fun_prop)
 have I:Integrable (Function.uncurry F) (volume.prod volume) := by
  refine (integrable_prod_iff M).2 ⟨ae_of_all _ fun y=>?_,?_⟩
  --> y : Space  ⊢ Integrable (fun y_1 => Function.uncurry F (y, y_1)) volume
  · simp only [Function.uncurry,F];/-> ⊢ Integrable (fun y_1 => rho ‖y‖ * (1 / ‖y_1 i - k • y‖ * ψ y_1 ^ 2)) volume -/ fun_prop
  --> ⊢ Integrable (fun x => ∫ (y : Config 22), ‖Function.uncurry F (x, y)‖) volume
  refine (rr.integrable.mul_const ((∫x,gradSqOf i ψ x)+(1/2)^2*∫x,ψ x^2)).mono' M.norm.integral_prod_right' (ae_of_all _ fun y=>?_)
  --> y : Space
  --> ⊢ ‖∫ (y_1 : Config 22), ‖Function.uncurry F (y, y_1)‖‖ ≤ rho ‖y‖ * ((∫ (x : Config 22), gradSqOf i ψ x) + (1 / 2) ^ 2 * ∫ (x : Config 22), ψ x ^ 2)
  rw [norm_of_nonneg (by positivity)]
  --> ⊢ ∫ (y_1 : Config 22), ‖Function.uncurry F (y, y_1)‖ ≤ rho ‖y‖ * ((∫ (x : Config 22), gradSqOf i ψ x) + (1 / 2) ^ 2 * ∫ (x : Config 22), ψ x ^ 2)
  have e (x):‖F y x‖=F y x := norm_of_nonneg (mul_nonneg (r0 _) (by positivity))
  simp only [Function.uncurry,e]
  --> ⊢ ∫ (y_1 : Config 22), F y y_1 ≤ …
  simp only [F,integral_const_mul]
  --> ⊢ rho ‖y‖ * ∫ (a : Config 22), 1 / ‖a i - k • y‖ * ψ a ^ 2 ≤ …
  exact rle fun _ _=>by linarith [coulomb_nucleus_le h i (k•y) (1/2)]
 simp only [UU,←integral_const_mul]
 --> ⊢ Integrable (fun y => ∫ (a : Config 22), rho ‖y‖ * (1 / ‖a i - k • y‖ * ψ a ^ 2)) volume ∧ ∫ (a : Config 22), MM * (1 / max (|k| * (11511 / 12500)) ‖a i‖ * ψ a ^ 2) ≤ ∫ (y : Space) (a : Config 22), rho ‖y‖ * (1 / ‖a i - k • y‖ * ψ a ^ 2)
 refine ⟨I.integral_prod_left,le_trans ?_ (integral_integral_swap I).ge⟩
 --> ⊢ … ≤ ∫ (y : Config 22) (x : Space), F x y
 refine integral_mono ((im h i _ (by positivity)).const_mul _) I.integral_prod_right fun x=>?_
 --> x : Config 22  ⊢ MM * (1 / max (|k| * (11511 / 12500)) ‖x i‖ * ψ x ^ 2) ≤ ∫ (x_1 : Space), F x_1 x
 simp only [F,←mul_assoc,integral_mul_const]
 --> ⊢ MM * (1 / max (|k| * (11511 / 12500)) ‖x i‖) * ψ x ^ 2 ≤ (∫ (a : Space), rho ‖a‖ * (1 / ‖x i - k • a‖)) * ψ x ^ 2
 exact mul_le_mul_of_nonneg_right (nw hk _) (sq_nonneg _)
lemma oneb (h:Test ψ) (i):MM*(8*UU ψ i 0-(1-(11511/12500:ℝ))/2*∫x,gradSqOf i ψ x)≤∫y:Space,3*(rho ‖y‖*UU ψ i ((0.0192:ℝ)•y))+5*(rho ‖y‖*UU ψ i ((-0.015:ℝ)•y)) := by
 obtain ⟨a,b⟩:=av h i 0.0192 (by norm_num)
 --> a : Integrable (fun y => rho ‖y‖ * UU ψ i (192e-4 • y)) volume
 --> b : MM * ∫ (x : Config 22), 1 / max (|192e-4| * (11511 / 12500)) ‖x i‖ * ψ x ^ 2 ≤ ∫ (y : Space), rho ‖y‖ * UU ψ i (192e-4 • y)
 obtain ⟨c,d⟩:=av h i (-0.015) (by norm_num)
 --> c : Integrable (fun y => rho ‖y‖ * UU ψ i (-15e-3 • y)) volume
 --> d : MM * ∫ (x : Config 22), 1 / max (|(-15e-3)| * (11511 / 12500)) ‖x i‖ * ψ x ^ 2 ≤ ∫ (y : Space), rho ‖y‖ * UU ψ i (-15e-3 • y)
 rw [abs_neg] at d
 --> d : MM * ∫ (x : Config 22), 1 / max (|15e-3| * (11511 / 12500)) ‖x i‖ * ψ x ^ 2 ≤ …
 rw [abs_of_pos (by norm_num)] at b d
 --> b : MM * ∫ (x : Config 22), 1 / max (192e-4 * (11511 / 12500)) ‖x i‖ * ψ x ^ 2 ≤ …
 --> d : MM * ∫ (x : Config 22), 1 / max (15e-3 * (11511 / 12500)) ‖x i‖ * ψ x ^ 2 ≤ …
 rw [integral_add (a.const_mul _) (c.const_mul _),integral_const_mul,integral_const_mul]
 --> ⊢ … ≤ (3 * ∫ (a : Space), rho ‖a‖ * UU ψ i (192e-4 • a)) + 5 * ∫ (a : Space), rho ‖a‖ * UU ψ i (-15e-3 • a)
 have H:∫x,2/(1-(11511/12500:ℝ))*WW ‖x i‖*ψ x^2≤∫x,1*gradSqOf i ψ x := ((Slice.one i).lifts_mean h.rapid ww).le (lifts_gradSq h i (w:=fun _=>1) (by fun_prop)) (fun x=>bar _ ((Slice.one i).test h x))
 have A:=(im h i (0.0192*(11511/12500:ℝ)) (by norm_num)).const_mul 3
 --> A : Integrable (fun x => 3 * (1 / max (192e-4 * (11511 / 12500)) ‖x i‖ * ψ x ^ 2)) volume
 have B:=(im h i (0.015*(11511/12500:ℝ)) (by norm_num)).const_mul 5
 --> B : Integrable (fun x => 5 * (1 / max (15e-3 * (11511 / 12500)) ‖x i‖ * ψ x ^ 2)) volume
 have C:Integrable fun x:Config 22=>8*(1/‖x i‖*ψ x^2) := by fun_prop
 simp only [WW,mul_assoc,sub_mul,integral_const_mul] at H
 --> H : 2 / (1 - 11511 / 12500) * ∫ (a : Config 22), 8 * (1 / ‖a i‖ * ψ a ^ 2) - 3 * (1 / max (192e-4 * (11511 / 12500)) ‖a i‖ * ψ a ^ 2) - 5 * (1 / max (15e-3 * (11511 / 12500)) ‖a i‖ * ψ a ^ 2) ≤ 1 * ∫ (a : Config 22), gradSqOf i ψ a
 rw [integral_sub (by exact C.sub A) B,integral_sub C A] at H
 --> H : 2 / (1 - 11511 / 12500) * (((∫ (a : Config 22), 8 * (1 / ‖a i‖ * ψ a ^ 2)) - ∫ (a : Config 22), …) - ∫ (a : Config 22), …) ≤ …
 simp only [integral_const_mul] at H
 --> H : 2 / (1 - 11511 / 12500) * (((8 * ∫ (a : Config 22), 1 / ‖a i‖ * ψ a ^ 2) - 3 * ∫ (a : Config 22), … * ψ a ^ 2) - 5 * ∫ (a : Config 22), … * ψ a ^ 2) ≤ …
 have G:=mul_le_mul_of_nonneg_left H mp.le
 --> G : MM * (2 / (1 - 11511 / 12500) * (((8 * ∫ (a : Config 22), 1 / ‖a i‖ * ψ a ^ 2) - 3 * ∫ (a : Config 22), 1 / max (192e-4 * (11511 / 12500)) ‖a i‖ * ψ a ^ 2) - 5 * ∫ (a : Config 22), 1 / max (15e-3 * (11511 / 12500)) ‖a i‖ * ψ a ^ 2)) ≤ MM * (1 * ∫ (a : Config 22), gradSqOf i ψ a)
 rw [show UU ψ i 0=∫x,1/‖x i‖*ψ x^2 by simp [UU]]
 --> ⊢ MM * ((8 * ∫ (x : Config 22), 1 / ‖x i‖ * ψ x ^ 2) - …) ≤ …
 linarith
lemma upp:min (EE nuclei/(92087999/100000000:ℝ)) (EE nuclei/(11511/12500:ℝ))≤EE united := by
 refine lo _ _ fun ψ h p n=>?_
 --> ψ : Config 22 → ℝ;  h : Test ψ;  p : Pauli 11 ψ;  n : ∫ (x : Config 22), ψ x ^ 2 = 1
 --> ⊢ min (EE nuclei / (92087999 / 100000000)) (EE nuclei / (11511 / 12500)) ≤ KK ψ / 2 + VV ψ united
 set e:=min (EE nuclei/(92087999/100000000:ℝ)) (EE nuclei/(11511/12500:ℝ))
 --> ⊢ e ≤ KK ψ / 2 + VV ψ united
 have H (y:Space):∑i,(3*(rho ‖y‖*UU ψ i ((0.0192:ℝ)•y))+5*(rho ‖y‖*UU ψ i ((-0.015:ℝ)•y)))≤rho ‖y‖*((11511/12500:ℝ)*KK ψ/2+VV ψ []-14*(∑i,UU ψ i 0)-e) := by
  simp only [mul_left_comm _ (rho _),←mul_add,←Finset.mul_sum]
  --> ⊢ rho ‖y‖ * ∑ i, (3 * UU ψ i (192e-4 • y) + 5 * UU ψ i (-15e-3 • y)) ≤ …
  refine rle fun a b=>?_
  --> a : 92087999 / 100000000 ≤ ‖y‖;  b : ‖y‖ ≤ 11511 / 12500
  --> ⊢ ∑ i, (3 * UU ψ i (192e-4 • y) + 5 * UU ψ i (-15e-3 • y)) ≤ 11511 / 12500 * KK ψ / 2 + VV ψ [] - 14 * ∑ i, UU ψ i 0 - e
  have t:0<‖y‖ := by linarith
  let z:Space:=!₂[0,0,1]
  have hz:‖z‖=1 := by simp [z,EuclideanSpace.norm_eq,Fin.sum_univ_three]
  obtain ⟨Q,q⟩:∃Q:Space≃ₗᵢ[ℝ]Space,Q (‖y‖•z)=y := ⟨_,Submodule.reflection_sub (by simp [norm_smul,hz])⟩
  have k (c:ℝ):‖y‖•Q !₂[0,0,c]=c•y := by
   rw [show !₂[0,0,c]=c•z by ext j;fin_cases j <;> simp [z],map_smul,smul_comm,←Q.map_smul,q]
  have G:=sc h p n nuclei Q ((-0.0008:ℝ)•y) t
  --> G : EE nuclei / ‖y‖ ≤ ‖y‖ * KK ψ / 2 + VV ψ (List.map (fun n => (n.1, ‖y‖ • Q n.2 + -8e-4 • y)) nuclei)
  have E:e≤EE nuclei/‖y‖ := by
   rcases le_total (EE nuclei) 0 with j|j
   --> j : EE nuclei ≤ 0
   · refine (min_le_left _ _).trans ?_;rw [div_le_div_iff₀ (by norm_num) t];/-> ⊢ EE nuclei * ‖y‖ ≤ EE nuclei * (92087999 / 100000000) -/ nlinarith only [j,a]
   --> j : 0 ≤ EE nuclei
   · refine (min_le_right _ _).trans ?_;/-> ⊢ EE nuclei / (11511 / 12500) ≤ EE nuclei / ‖y‖ -/ gcongr
  replace G:=E.trans G
  --> G : e ≤ ‖y‖ * KK ψ / 2 + VV ψ (List.map (fun n => (n.1, ‖y‖ • Q n.2 + -8e-4 • y)) nuclei)
  simp only [nuclei,List.map_cons,List.map_nil,k,←add_smul,vc h] at G
  --> G : e ≤ ‖y‖ * KK ψ / 2 + (VV ψ [] - 5 * ∑ i, UU ψ i ((-142e-4 + -8e-4) • y) - 14 * ∑ i, UU ψ i ((8e-4 + -8e-4) • y) - 3 * ∑ i, UU ψ i ((2e-2 + -8e-4) • y))
  have K:0≤KK ψ := by unfold KK gradSqOf;/-> ⊢ 0 ≤ ∑ i, ∫ (x : Config 22), ∑ k, pd (unitOf i k) ψ x ^ 2 -/ positivity
  simp only [Finset.sum_add_distrib,←Finset.mul_sum]
  --> ⊢ 3 * ∑ i, UU ψ i (192e-4 • y) + 5 * ∑ i, UU ψ i (-15e-3 • y) ≤ …
  norm_num at G ⊢
  --> G : e ≤ ‖y‖ * KK ψ / 2 + (VV ψ [] - 5 * ∑ x, UU ψ x (-((3 / 200) • y)) - 14 * ∑ x, UU ψ x 0 - 3 * ∑ x, UU ψ x ((12 / 625) • y))
  --> ⊢ 3 * ∑ x, UU ψ x ((12 / 625) • y) + 5 * ∑ x, UU ψ x (-((3 / 200) • y)) ≤ …
  nlinarith only [G,mul_le_mul_of_nonneg_right b K]
 have I:=fun i (_:i∈Finset.univ)=>((av h i 0.0192 (by norm_num)).1.const_mul 3).fun_add ((av h i (-0.015) (by norm_num)).1.const_mul 5)
 --> I : ∀ i ∈ Finset.univ, Integrable (fun i_1 => 3 * (rho ‖i_1‖ * UU ψ i (192e-4 • i_1)) + 5 * (rho ‖i_1‖ * UU ψ i (-15e-3 • i_1))) volume
 have G:=integral_mono (integrable_finsetSum _ I) (rr.integrable.mul_const _) H
 --> G : ∫ (x : Space), ∑ i, (3 * (rho ‖x‖ * UU ψ i (192e-4 • x)) + 5 * (rho ‖x‖ * UU ψ i (-15e-3 • x))) ≤ ∫ (x : Space), rho ‖x‖ * (11511 / 12500 * KK ψ / 2 + VV ψ [] - 14 * ∑ i, UU ψ i 0 - e)
 rw [integral_finsetSum _ I,integral_mul_const] at G
 --> G : ∑ i, ∫ (a : Space), 3 * (rho ‖a‖ * UU ψ i (192e-4 • a)) + 5 * (rho ‖a‖ * UU ψ i (-15e-3 • a)) ≤ (∫ (a : Space), rho ‖a‖) * …
 have J:=(Finset.sum_le_sum fun i _=>oneb h i).trans G
 --> J : ∑ i, MM * (8 * UU ψ i 0 - (1 - 11511 / 12500) / 2 * ∫ (x : Config 22), gradSqOf i ψ x) ≤ (∫ (a : Space), rho ‖a‖) * (11511 / 12500 * KK ψ / 2 + VV ψ [] - 14 * ∑ i, UU ψ i 0 - e)
 rw [←Finset.mul_sum] at J
 --> J : MM * ∑ i, … ≤ …
 have J:=le_of_mul_le_mul_left J mp
 --> J : ∑ i, (8 * UU ψ i 0 - (1 - 11511 / 12500) / 2 * ∫ (x : Config 22), gradSqOf i ψ x) ≤ 11511 / 12500 * KK ψ / 2 + VV ψ [] - 14 * ∑ i, UU ψ i 0 - e
 simp only [Finset.sum_sub_distrib,←Finset.mul_sum,KK] at J
 --> J : 8 * ∑ i, UU ψ i 0 - (1 - 11511 / 12500) / 2 * ∑ i, ∫ (x : Config 22), gradSqOf i ψ x ≤ (11511 / 12500 * ∑ i, ∫ (x : Config 22), gradSqOf i ψ x) / 2 + VV ψ [] - 14 * ∑ i, UU ψ i 0 - e
 simp only [united,zz,vc h,KK];/-> ⊢ e ≤ (∑ i, ∫ (x : Config 22), gradSqOf i ψ x) / 2 + (VV ψ [] - 22 * ∑ i, UU ψ i 0) -/ linarith only [J]
theorem main : Facts → Claim (0) ∧ ¬Claim (102.1177) := by
 intro _
 --> a✝ : Facts
 have e:quantity=EE nuclei-EE united := by simp [quantity,EE,united,nuclearRepulsion]
 simp only [Claim,e,not_le]
 --> ⊢ 0 ≤ EE nuclei - EE united ∧ EE nuclei - EE united < 102.1177
 refine ⟨by linarith [low],?_⟩
 --> ⊢ EE nuclei - EE united < 102.1177
 rcases min_le_iff.1 upp with h|h <;> linarith [bare]
end
end
```
